# Unrestricted Hartree-Fock energy of CH₃F₂N: bounds proved in Lean

## Problem

I want rigorous lower and upper bounds on the unrestricted Hartree-Fock energy of the molecule CH₃F₂N (SMILES FCNF), in hartree. I mean the global infimum over 17 spin-up and 17 spin-down real orbitals, orthonormal within each spin, with no spatial symmetry imposed. The model is nonrelativistic, with no basis set. The nuclei are fixed points, and the energy includes their repulsion. The Lean file below gives their positions in bohr.

## Result

The exact value is between -384.61546 and -292.66069. The bounds differ by 24% of the size of the lower one.

## The claim in Lean 4

```lean
import Mathlib

open MeasureTheory

abbrev Space := EuclideanSpace ℝ (Fin 3)

/-- `N` quantum particles: their masses, their potential energy, and a condition on their wave function. -/
structure Particles (N : ℕ) where
  mass : Fin N → ℝ
  potential : (Fin N → Space) → ℝ
  Allowed : ((Fin N → Space) → ℝ) → Prop

def Particles.IsState {N : ℕ} (S : Particles N) (ψ : (Fin N → Space) → ℝ) : Prop :=
  ContDiff ℝ (⊤ : ℕ∞) ψ ∧ HasCompactSupport ψ ∧ S.Allowed ψ ∧ ∫ x, ψ x ^ 2 = 1

noncomputable def kinetic {N : ℕ} (mass : Fin N → ℝ) (ψ : (Fin N → Space) → ℝ)
    (x : Fin N → Space) : ℝ :=
  ∑ i, ∑ k, fderiv ℝ ψ x (Pi.single i (EuclideanSpace.single k 1)) ^ 2 / (2 * mass i)

noncomputable def Particles.energy {N : ℕ} (S : Particles N) (ψ : (Fin N → Space) → ℝ) : ℝ :=
  ∫ x, (kinetic S.mass ψ x + S.potential x * ψ x ^ 2)

noncomputable def Particles.groundEnergy {N : ℕ} (S : Particles N) : ℝ :=
  sInf (S.energy '' {ψ | S.IsState ψ})

/-- The Pauli principle for electrons, of which the first `up` have spin up and the rest spin down. -/
def Pauli {N : ℕ} (up : ℕ) (ψ : (Fin N → Space) → ℝ) : Prop :=
  ∀ i j : Fin N, i ≠ j → (i.val < up ↔ j.val < up) → ∀ x, ψ (x ∘ Equiv.swap i j) = -ψ x

/-- The Coulomb energy of electrons at `x`, among nuclei given as (charge, position). -/
noncomputable def coulomb {N : ℕ} (nuclei : List (ℝ × Space)) (x : Fin N → Space) : ℝ :=
  ∑ i, ((∑ j ∈ Finset.Iio i, 1 / ‖x i - x j‖) - (nuclei.map fun n => n.1 / ‖x i - n.2‖).sum)

/-- The Coulomb repulsion of the nuclei, with each pair counted once. -/
noncomputable def nuclearRepulsion : List (ℝ × Space) → ℝ
  | [] => 0
  | n :: rest => (rest.map fun m => n.1 * m.1 / ‖n.2 - m.2‖).sum + nuclearRepulsion rest

/-- `N` electrons, `up` of them with spin up, among fixed nuclei. -/
noncomputable def molecule (N up : ℕ) (nuclei : List (ℝ × Space)) : Particles N where
  mass _ := 1
  potential x := coulomb nuclei x + nuclearRepulsion nuclei
  Allowed := Pauli up

/-- The same particles, with a further condition on their wave function. -/
def Particles.restrict {N : ℕ} (S : Particles N) (P : ((Fin N → Space) → ℝ) → Prop) : Particles N :=
  { S with Allowed := fun ψ => S.Allowed ψ ∧ P ψ }

/-- The same particles, with `V` added to their potential energy. -/
def Particles.perturb {N : ℕ} (S : Particles N) (V : (Fin N → Space) → ℝ) : Particles N :=
  { S with potential := fun x => S.potential x + V x }

/-- The energy levels, by the min-max principle. They are counted from 0, with multiplicity. -/
noncomputable def Particles.level {N : ℕ} (S : Particles N) (k : ℕ) : ℝ :=
  sInf {E | ∃ ψ : Fin (k + 1) → (Fin N → Space) → ℝ, ∀ c : Fin (k + 1) → ℝ, ∑ a, c a ^ 2 = 1 →
    S.IsState (∑ a, c a • ψ a) ∧ S.energy (∑ a, c a • ψ a) ≤ E}

noncomputable def mean {N : ℕ} (f ψ : (Fin N → Space) → ℝ) : ℝ :=
  ∫ x, f x * ψ x ^ 2

/-- The value of `A` in the ground state, or its least value if there are several: the lower limit of
`A ψ` as the energy of `ψ` tends to the lowest. -/
noncomputable def Particles.groundValue {N : ℕ} (S : Particles N) (A : ((Fin N → Space) → ℝ) → ℝ) : ℝ :=
  sSup {a | ∃ ε > 0, ∀ ψ, S.IsState ψ → S.energy ψ ≤ S.groundEnergy + ε → a ≤ A ψ}

noncomputable def gradientEnergy (φ : Space → ℝ) : ℝ :=
  ∫ r, ∑ k, fderiv ℝ φ r (EuclideanSpace.single k 1) ^ 2 / 2

noncomputable def selfRepulsion (ρ : Space → ℝ) : ℝ :=
  (∫ r, ∫ r', ρ r * ρ r' / ‖r - r'‖) / 2

/-- The classical Coulomb energy of the nuclei and of electrons with the density `ρ`. -/
noncomputable def electrostatic (nuclei : List (ℝ × Space)) (ρ : Space → ℝ) : ℝ :=
  nuclearRepulsion nuclei + selfRepulsion ρ - ∫ r, (nuclei.map fun n => n.1 / ‖r - n.2‖).sum * ρ r

def AreOrbitals {n : ℕ} (φ : Fin n → Space → ℝ) : Prop :=
  (∀ i, ContDiff ℝ (⊤ : ℕ∞) (φ i) ∧ HasCompactSupport (φ i)) ∧
    ∀ i j, ∫ r, φ i r * φ j r = if i = j then 1 else 0

/-- The kinetic and exchange energy of the electrons of one spin. -/
noncomputable def oneSpin {n : ℕ} (φ : Fin n → Space → ℝ) : ℝ :=
  (∑ i, gradientEnergy (φ i)) - ∑ i, ∑ j, selfRepulsion (φ i * φ j)

/-- The energy of the Slater determinant with the spin-up orbitals `α` and the spin-down orbitals `β`. -/
noncomputable def hartreeFock {n m : ℕ} (nuclei : List (ℝ × Space)) (α : Fin n → Space → ℝ)
    (β : Fin m → Space → ℝ) : ℝ :=
  oneSpin α + oneSpin β + electrostatic nuclei fun r => (∑ i, α i r ^ 2) + ∑ i, β i r ^ 2

noncomputable def nuclei : List (ℝ × Space) :=
  [(9, !₂[-0.311, -1.01, 2.723]), (6, !₂[0.627, 0.891, 1.19]), (7, !₂[-0.579, 1.065, -1.183]),
   (9, !₂[0.292, -0.851, -2.826]), (1, !₂[0.301, 2.673, 2.194]), (1, !₂[2.647, 0.532, 0.936]),
   (1, !₂[-2.478, 0.745, -1.067])]

noncomputable def quantity : ℝ :=
  sInf {E | ∃ (α : Fin 17 → Space → ℝ) (β : Fin 17 → Space → ℝ),
    AreOrbitals α ∧ AreOrbitals β ∧ E = hartreeFock nuclei α β}

def Claim (bound : ℝ) : Prop :=
  bound ≤ quantity
```

## Numerical facts

These assertions were checked in ball arithmetic. The proof assumes them, as the proposition `Facts` about exact real numbers, with their definitions in the namespace `Numerics`. A body of `...` stands for an array in the certificate.

```python
# Left out here: 91 repetitive lines, which define qm_gauss_derivative, qm_gauss_coefficient, qm_boys_down, qm_hermite_coulomb, qm_expansion, qm_product, qm_overlap, qm_slopes, qm_triple, qm_cell, qm_below_gaussian, qm_below_shell and more.

def rr(a:Nat,b:Nat)->Real:
    return sqrt(sum((XX(a,k)-XX(b,k))**2 for k in range(3)))
enn=sum(ZZ(a)*ZZ(b)/rr(a,b) for a in range(7) for b in range(a))

def ga(i:Nat)->Real: ...
def gA(i:Nat,k:Nat)->Real: ...
def gC(i:Nat,k:Nat)->Real: ...
assert all(0<ga(i) for i in range(93))
def ov(i:Nat,j:Nat,k:Nat)->Real:
    return qm_overlap(ga(i),gA(i,k),0,ga(j),gA(j,k),0)
@table(93,93)
def gS(i:Nat,j:Nat)->Real:
    return prod(ov(i,j,k) for k in range(3))
@table(93,93,3)
def gK(i:Nat,j:Nat,k:Nat)->Real:
    return qm_product(ga(i),gA(i,k),0,ga(j),gA(j,k),0,0)
@table(93,93,3)
def gQ(i:Nat,j:Nat,k:Nat)->Real:
    return (ga(i)*gA(i,k)+ga(j)*gA(j,k))/(ga(i)+ga(j))
def gM(i:Nat,j:Nat,x:Real)->Real:
    return gK(i,j,0)*(gK(i,j,1)*(gK(i,j,2)*x))
def gB(p:Real,x:Real,y:Real,z:Real)->Real:
    t=p*(x**2+y**2+z**2)
    return erf(sqrt(t))/sqrt(t)*sqrt(pi)/2 if 0.00001234567<t else boys(0,t)
def gH(i:Nat,j:Nat)->Real:
    return sum(prod(qm_slopes(ga(i),gA(i,l),0,ga(j),gA(j,l),0) if l==k else ov(i,j,l) for l in range(3))/2 for k in range(3))-sum(ZZ(a)*(2*pi/(ga(i)+ga(j))*gM(i,j,gB(ga(i)+ga(j),gQ(i,j,0)-XX(a,0),gQ(i,j,1)-XX(a,1),gQ(i,j,2)-XX(a,2)))) for a in range(7))
def gG(i:Nat,j:Nat,k:Nat,l:Nat)->Real:
    p=ga(i)+ga(j)
    q=ga(k)+ga(l)
    return 2*pi**2*sqrt(pi/(p+q))/(p*q)*gM(i,j,gM(k,l,gB(p*q/(p+q),gQ(i,j,0)-gQ(k,l,0),gQ(i,j,1)-gQ(k,l,1),gQ(i,j,2)-gQ(k,l,2))))
@table(17,17)
def gW(i:Nat,j:Nat)->Real:
    return sum(gC(j,p)*sum(gS(p,q)*gC(i,q) for q in range(93)) for p in range(93))-sum(gW(k,j)*gW(k,i)/gW(k,k) for k in range(i))
@table(17,93)
def gU(i:Nat,p:Nat)->Real:
    return (gC(i,p)-sum(gW(k,i)/sqrt(gW(k,k))*gU(k,p) for k in range(i)))/sqrt(gW(i,i))
@table(93,93)
def gP(p:Nat,q:Nat)->Real:
    return sum(gU(i,p)*gU(i,q) for i in range(17))
assert all(0<gW(i,i) for i in range(17))
eup=enn+sum((gP(p,q)+gP(p,q))*gH(p,q) for p in range(93) for q in range(93))+sum(((gP(p,q)+gP(p,q))*(gP(r,s)+gP(r,s))-gP(p,s)*gP(q,r)-gP(p,s)*gP(q,r))*gG(p,q,r,s) for p in range(93) for q in range(93) for r in range(93) for s in range(93))/2

def ss(a:Nat)->Real: ...
def bb(a:Nat)->Real: ...
def vv(a:Nat)->Real: ...
def de(a:Nat)->Real: ...
def pp(a:Nat,k:Nat)->Real: ...
def dd(a:Nat,k:Nat)->Real: ...
def ww()->Real: ...
def kk()->Real: ...
def zz(a:Nat)->Real: return ZZ(a)/ss(a)
def nu(a:Nat)->Real: return 1/sqrt(ww()+vv(a))
def sof(m:Real,r:Real)->Real: return 2*m/sqrt(pi)*boys(0,m**2*r**2)
def pol(a:Nat,r:Real)->Real: return sum(abs(pp(a,k))*r**k for k in range(7))
def win(a:Nat,r:Real)->Real: return exp(-(2*bb(a)*r**2))
def mm(a:Nat,r:Real)->Real: return 2*bb(a)**2*r**2-3*bb(a)-zz(a)**2/18+kk()-1/pol(a,r)
def gr(i:Nat)->Real: return (exp(i/4000)-1)/10000
def cel(a:Nat,l:Real,h:Real)->Real: return zz(a)*(sof(nu(a),h)-(2*bb(a)*h if l<0.01 else (1-win(a,h))/l))+de(a)+min(win(a,l)*mm(a,l),win(a,h)*mm(a,l))
def ql(i:Nat)->Nat: return 0 if i<2 else 1
def qj(i:Nat)->Nat: return 1 if i==1 else 0
def ka(z:Real,i:Nat)->Real: return z/(real(qj(i))+ql(i)+1)
def co(z:Real,i:Nat,u:Nat)->Real: return sqrt(z)/(real(qj(i))+ql(i)+1)*(2*ka(z,i))**(ql(i)+1)*sqrt(factorial(qj(i))/factorial(qj(i)+2*ql(i)+1))*(-1)**u*choose(qj(i)+(2*ql(i)+1),u+(2*ql(i)+1))/factorial(u)*(2*ka(z,i))**u
def mo(n:Nat,c:Real)->Real: return factorial(n)/c**(n+1)
def gm(z:Real,i:Nat,j:Nat,k:Nat)->Real: return sum(co(z,i,u)*co(z,j,v)*mo(2+k+ql(i)+ql(j)+u+v,ka(z,i)+ka(z,j)) for u in range(qj(i)+1) for v in range(qj(j)+1)) if i==j or i+j==1 else 0
def dep(a:Nat,i:Nat)->Real: return max(0,ka(zz(a),i)**2/2-zz(a)**2/18-1/dd(a,i))
def gx(i:Nat)->Real: return (real(i)-200)/50
@table(7,3,400)
def tw(a:Nat,k:Nat,i:Nat)->Real: return win(a,max(0,max(0 if i==0 else gx(i)-XX(a,k),0 if i==399 else XX(a,k)-gx(i+1))))
assert 0<ww() and 0<kk()
assert all(0<ss(a) and 0<bb(a) and 0<vv(a) and 0<zz(a) and 0<pol(a,0) and 0<mm(a,gr(100000)) and zz(a)/gr(100000)<de(a) for a in range(7))
assert all(0<cel(a,gr(i),gr(i+1)) for a in range(7) for i in range(100000))
assert all(psd(5,lambda i,j:(dd(a,i) if i==j else 0)-sum(abs(pp(a,k))*gm(zz(a),i,j,k) for k in range(7))) for a in range(7))
assert all(sum(ss(a)*(tw(a,0,i)*tw(a,1,j)*tw(a,2,k)) for a in range(7))<=1 for i in range(400) for j in range(400) for k in range(400))
eref=sum(ZZ(a)*sof(1/sqrt(vv(a)+vv(b)),rr(a,b))*ZZ(b) for a in range(7) for b in range(7))/2
efer=-kk()-sum(ss(a)*de(a) for a in range(7))
def nm(a:Nat,i:Nat)->Real: return min(1,gm(zz(a),i,i,0)-2*bb(a)*gm(zz(a),i,i,2)+2*bb(a)**2*gm(zz(a),i,i,4))
elo=enn-eref+34*(efer-1/sqrt(2*pi*ww()))-2*sum(ss(a)*dep(a,i)*nm(a,i) for a in range(7) for i in range(5))

assert -384.61546<show(elo) and show(eup)< -292.66069
```

The certificate's arrays, by value or by size: ga: 93; gA: 93 × 3; gC: 17 × 93; ss: 7; bb: 7; vv: 7; pp: 7 × 7; dd: 7 × 5; ww = 0.1280809747927522; kk = 0.9253732842865768; de: 7.

The calls to `show` printed:

```text
[-384.6154514570452787326686 +/- 2.14e-23]
[-292.6606908220385655246779 +/- 5.44e-23]
```

## Proof

Comments that start with `-->` or `/->` are Lean's own output: what is new in the first goal and its hypotheses before the next tactic, apart from very long entries. In them, … is a subterm that hasn't changed since that goal or hypothesis was last shown.

```lean
-- Left out here: 1298 repetitive declarations (Config, unit, unitOf, …, nuc).
section
open QM Numerics Finset
lemma nrep : nuclearRepulsion nuclei=enn := by rw [nuc,nuclearRepulsion_nucleiOf];/-> ⊢ ∑ a ∈ range 7, ∑ b ∈ range a, ZZ a * ZZ b / √(∑ k ∈ range 3, (XX a k - XX b k) ^ 2) = enn -/ rfl
noncomputable def rep (f g:Space→ℝ) := ∫ x,∫ y,f x*g y/‖x-y‖
noncomputable def vn (y:Space) := -(nuclei.map fun n => n.1/‖y-n.2‖).sum
lemma vn_eq : vn=fun y=> -∑ a∈range 7,ZZ a*(1/‖y-RR a‖) := by
  ext y;/-> y : Space  ⊢ vn y = -∑ a ∈ range 7, ZZ a * (1 / ‖y - RR a‖) -/ simp only [vn,nuc,sum_nucleiOf,RR,mul_one_div]
@[fun_prop] lemma vn_w : Weight vn := by rw [vn_eq];fun_prop
lemma hf_eq {a b:ℕ→Space→ℝ} (ha:Orbitals 17 a) (hb:Orbitals 17 b) : hartreeFock nuclei (fun i:Fin 17=>a i) (fun i:Fin 17=>b i)=form (molecule 34 17 nuclei) (occupy 34 17 a b) (occupy 34 17 a b) := by
  rw [(elements_molecule 34 17 nuclei).single ha hb rfl]
  have A (i:Fin 17):=ha.trial i i.2
  --> A : ∀ (i : Fin 17), Trial (a ↑i)  ⊢ (long)
  have B (i:Fin 17):=hb.trial i i.2
  --> B : ∀ (i : Fin 17), Trial (b ↑i)  ⊢ (long)
  have h1 (f) (h:Trial f): form₁ (fun y=> -(nuclei.map fun n => n.1/‖y-n.2‖).sum) f f=gradientEnergy f+∫ x,vn x*f x^2 := by
    refine (form₁_self vn_w h).trans ?_
    --> ⊢ (∫ (x : Space), gradSq f x) / 2 + ∫ (x : Space), vn x * f x ^ 2 = …
    simp only [gradientEnergy,←sum_div,integral_div];/-> ⊢ … = (∫ (a : Space), ∑ i, (fderiv ℝ f a) (EuclideanSpace.single i 1) ^ 2) / 2 + ∫ (x : Space), vn x * f x ^ 2 -/ rfl
  have h2: -(∫ y,(nuclei.map fun n => n.1/‖y-n.2‖).sum*(∑ i:Fin 17,a i y^2+∑ i:Fin 17,b i y^2))=(∑ i:Fin 17,∫ y,vn y*a i y^2)+∑ i:Fin 17,∫ y,vn y*b i y^2 := by
    simp only [←integral_neg,←neg_mul,←vn.eq_1]
    --> ⊢ ∫ (a_1 : Space), vn a_1 * (∑ i, a (↑i) a_1 ^ 2 + ∑ i, b (↑i) a_1 ^ 2) = …
    simp (disch:=fun_prop) only [mul_add,mul_sum,integral_add,integral_finsetSum]
  let r:Fin 17⊕Fin 17→Space→ℝ:=Sum.elim (fun i x=>a i x*a i x) (fun i x=>b i x*b i x)
  have hr (i):Rapid (r i) := by rcases i with i|i <;> dsimp [r] <;> fun_prop
  have h3:=repulsion_sum_sum univ univ (fun _=>1) (fun _=>1) (fun i _=>hr i) (fun i _=>hr i)
  --> h3 : ∫ (x : Space) (y : Space), ((∑ i, 1 * r i x) * ∑ j, 1 * r j y) / ‖x - y‖ = ∑ i, 1 * ∑ j, 1 * ∫ (x : Space) (y : Space), r i x * r j y / ‖x - y‖
  --> ⊢ (long)
  simp only [one_mul,Fintype.sum_sum_type,r,Sum.elim_inl,Sum.elim_inr,sum_add_distrib] at h3
  have h4 (f g:Space→ℝ):(∫ x,∫ y,f x*g x*(g y*f y)/‖x-y‖)=rep (f*g) (f*g) := by simp only [rep,Pi.mul_apply,mul_comm]
  have h5 (c:ℕ→(Space→ℝ)):(∑ i:Fin 17,∑ j:Fin 17,∫ x,∫ y,c i x*c j x*(c j y*c i y)/‖x-y‖)=∑ i:Fin 17,∑ j:Fin 17,∫ x,∫ y,c i x*c j x*(c i y*c j y)/‖x-y‖ := sum_congr rfl fun i _=>sum_congr rfl fun j _=>h4 _ _
  simp only [sum_range,h1 _ (A _),h1 _ (B _),hartreeFock,oneSpin,electrostatic,selfRepulsion,Pi.mul_apply,sum_add_distrib,sum_sub_distrib,←sum_div,sq] at h2 ⊢
  --> h2 : -∫ (y : Space), … * (∑ x, a (↑x) y * a (↑x) y + ∑ x, b (↑x) y * b (↑x) y) = (∑ x, ∫ (y : Space), vn y * (a (↑x) y * a (↑x) y)) + ∑ x, ∫ (y : Space), vn y * (b (↑x) y * b (↑x) y)
  --> ⊢ (long)
  linarith only [h2,h3,h5 a,h5 b]
def ES := {E | ∃ (α β : Fin 17 → Space → ℝ),AreOrbitals α ∧ AreOrbitals β ∧ E = hartreeFock nuclei α β}
lemma ground_le : ∀ E∈ES,(molecule 34 17 nuclei).groundEnergy≤E := by
  have ex (a:Fin 17→(Space→ℝ)) (h:AreOrbitals a):∃ b,Orbitals 17 b ∧ a=fun i:Fin 17=>b i := by
    refine ⟨fun i=>a (Fin.ofNat 17 i),⟨fun i _=>Test.trial ⟨(h.1 _).1,(h.1 _).2⟩,fun i hi j hj=>?_⟩,by simp⟩
    --> i : ℕ;  hi : i < 17;  j : ℕ;  hj : j < 17
    --> ⊢ ∫ (y : Space), a (Fin.ofNat 17 i) y * a (Fin.ofNat 17 j) y = if i = j then 1 else 0
    rw [h.2];/-> ⊢ (if Fin.ofNat 17 i = Fin.ofNat 17 j then 1 else 0) = if i = j then 1 else 0 -/ simp [Fin.ext_iff,Nat.mod_eq_of_lt hi,Nat.mod_eq_of_lt hj]
  rintro _ ⟨a,b,ha,hb,rfl⟩
  --> a b : Fin 17 → Space → ℝ;  ha : AreOrbitals a;  hb : AreOrbitals b
  --> ⊢ (molecule 34 17 nuclei).groundEnergy ≤ hartreeFock nuclei a b
  obtain ⟨a,A,rfl⟩:=ex a ha
  --> a : ℕ → Orbital;  A : Orbitals 17 a;  ha : AreOrbitals fun i => a ↑i
  --> ⊢ (molecule 34 17 nuclei).groundEnergy ≤ hartreeFock nuclei (fun i => a ↑i) b
  obtain ⟨b,B,rfl⟩:=ex b hb
  --> b : ℕ → Orbital;  B : Orbitals 17 b;  hb : AreOrbitals fun i => b ↑i
  --> ⊢ (molecule 34 17 nuclei).groundEnergy ≤ hartreeFock nuclei (fun i => a ↑i) fun i => b ↑i
  obtain ⟨t,p,n⟩:=occupy_spec (N:=34) A B rfl
  --> t : Trial (occupy 34 17 a b);  p : Pauli 17 (occupy 34 17 a b)
  --> n : ∫ (x : Config 34), occupy 34 17 a b x ^ 2 = 1
  rw [hf_eq A B,form_self]
  --> ⊢ (molecule 34 17 nuclei).groundEnergy ≤ (molecule 34 17 nuclei).energy (occupy 34 17 a b)
  exact (regular_molecule _ _ _).groundEnergy_le ((smoothable_pauli 17).admits t p) (by rw [n];simp) (by rw [n];/-> ⊢ (molecule 34 17 nuclei).energy (occupy 34 17 a b) ≤ (molecule 34 17 nuclei).energy (occupy 34 17 a b) * 1 -/ simp)
end

-- Module U
def U.Facts : Prop :=
  (∀ «i» : ℕ, «i» < (93 : ℕ) → ((0 : ℝ) < (Numerics.«ga» «i»))) ∧
  (∀ «i» : ℕ, «i» < (17 : ℕ) → ((0 : ℝ) < (Numerics.«gW» «i» «i»))) ∧
  True
section
open QM Numerics Finset Topology
lemma cscale {F:ℕ→(Space→ℝ)} {f} (h:Converges F f) {c:ℕ→ℝ} {d} (t:Filter.Tendsto c .atTop (𝓝 d)):Converges (fun n x=>c n*F n x) fun x=>d*f x := by
  obtain ⟨B,hB⟩:=t.abs.bddAbove_range
  exact h.bounded_mul (fun _=>measurable_const) (fun n _=>hB ⟨n,rfl⟩) (.of_forall fun _ _=>t)
lemma ascale {F:ℕ→(Space→ℝ)} {f} (h:Approximates F f) {c:ℕ→ℝ} {d} (t:Filter.Tendsto c .atTop (𝓝 d)):Approximates (fun n x=>c n*F n x) fun x=>d*f x := by
  refine ⟨fun n=>(h.test n).const_mul _,h.trial.const_mul _,cscale h.value t,fun v=>?_⟩
  have e (c:ℝ) (f:(Space→ℝ)):pd v (fun x=>c*f x)=fun x=>c*pd v f x := by
    ext x;change fderiv ℝ (c • f) x v=_
    rw [fderiv_const_smul_field];rfl
  simpa only [e] using cscale (h.slope v) t
lemma orth {a} (h:Orbitals 17 a) (m) (hm:m≤ 17):∃ F:ℕ→ℕ→(Space→ℝ),(∀ i< m,Approximates (F i) (a i)) ∧ ∀ᶠ n in .atTop,∀ i< m,∀ j< m,∫ x,F i n x*F j n x=if i=j then 1 else 0 := …  -- left out, as it's proved elsewhere
lemma trep {F G:ℕ→(Space→ℝ)} {f g} (a:Converges F f) (b:Converges G g) (A:∀ n,Rapid (F n)) (B:∀ n,Rapid (G n)) (c:Rapid f) (d:Rapid g):Filter.Tendsto (fun n=>rep (F n) (G n)) .atTop (𝓝 (rep f g)) := …  -- left out, as it's proved elsewhere
lemma qle {a} (h:Orbitals 17 a):quantity≤ form (molecule 34 17 nuclei) (occupy 34 17 a a) (occupy 34 17 a a) := by
  obtain ⟨F,A,O⟩:=orth h 17 le_rfl
  --> F : ℕ → ℕ → Space → ℝ;  A : ∀ i < 17, Approximates (F i) (a i)
  --> O : ∀ᶠ (n : ℕ) in Filter.atTop, ∀ i < 17, ∀ j < 17, ∫ (x : Space), F i n x * F j n x = if i = j then 1 else 0
  have B (i:Fin 17):=A i i.2
  --> B : ∀ (i : Fin 17), Approximates (F ↑i) (a ↑i)
  have R {f g:(Space→ℝ)} (a:Trial f) (b:Trial g):Rapid fun x=>f x*g x := by fun_prop
  have r (i j k l:Fin 17):=trep ((B i).value.mul (B j).value) ((B k).value.mul (B l).value) (fun n=>R ((B i).test n).trial ((B j).test n).trial) (fun n=>R ((B k).test n).trial ((B l).test n).trial) (R (B i).trial (B j).trial) (R (B k).trial (B l).trial)
  --> r : ∀ (i j k l : Fin 17), Filter.Tendsto (fun n => rep (fun x => F (↑i) n x * F (↑j) n x) fun x => F (↑k) n x * F (↑l) n x) Filter.atTop (𝓝 (rep (fun x => a (↑i) x * a (↑j) x) fun x => a (↑k) x * a (↑l) x))
  have x:=tendsto_finset_sum univ fun i _=>(B i).tendsto_form₁ (B i) vn_w
  --> x : Filter.Tendsto (fun b => ∑ c, form₁ vn (F (↑c) b) (F (↑c) b)) Filter.atTop (𝓝 (∑ c, form₁ vn (a ↑c) (a ↑c)))
  have y:=tendsto_finset_sum univ fun i _=>tendsto_finset_sum univ fun j _=>(r i i j j).sub (r i j j i)
  --> y : Filter.Tendsto (fun b => ∑ c, ∑ c_1, ((rep (fun x => F (↑c) b x * F (↑c) b x) fun x => F (↑c_1) b x * F (↑c_1) b x) - rep (fun x => F (↑c) b x * F (↑c_1) b x) fun x => F (↑c_1) b x * F (↑c) b x)) Filter.atTop (𝓝 (∑ c, ∑ c_1, ((rep (fun x => a (↑c) x * a (↑c) x) fun x => a (↑c_1) x * a (↑c_1) x) - rep (fun x => a (↑c) x * a (↑c_1) x) fun x => a (↑c_1) x * a (↑c) x)))
  have z:=tendsto_finset_sum univ fun i _=>tendsto_finset_sum univ fun j _=>r i i j j
  --> z : Filter.Tendsto (fun b => ∑ c, ∑ c_1, rep (fun x => F (↑c) b x * F (↑c) b x) fun x => F (↑c_1) b x * F (↑c_1) b x) Filter.atTop (𝓝 (∑ c, ∑ c_1, rep (fun x => a (↑c) x * a (↑c) x) fun x => a (↑c_1) x * a (↑c_1) x))
  rw [(elements_molecule 34 17 nuclei).single h h rfl];simp only [sum_range]
  refine ge_of_tendsto (((x.const_add (nuclearRepulsion nuclei)).add x).add ((((y.add y).add z).add z).div_const 2)) ?_
  filter_upwards [O] with n o
  --> n : ℕ;  o : ∀ i < 17, ∀ j < 17, ∫ (x : Space), F i n x * F j n x = if i = j then 1 else 0  ⊢ (long)
  have p:Orbitals 17 (F · n):=⟨fun i hi=>((A i hi).test n).trial,o⟩
  have q:AreOrbitals fun i:Fin 17=>F i n:=⟨fun i=>⟨((B i).test n).1,((B i).test n).2⟩,fun i j=>by simpa [Fin.ext_iff] using o i i.2 j j.2⟩
  have:=csInf_le ⟨_,ground_le⟩ (show _∈ES from ⟨_,_,q,q,rfl⟩)
  --> this : sInf ES ≤ hartreeFock nuclei (fun i => F (↑i) n) fun i => F (↑i) n  ⊢ (long)
  rw [hf_eq p p,(elements_molecule 34 17 nuclei).single p p rfl] at this
  simp only [sum_range] at this
  exact this
lemma gb (p X):hermiteCoulomb 0 p ![0,0,0] X=gB p (X 0) (X 1) (X 2) := by
  simp only [hermiteCoulomb_zero,gB,pow_zero,one_mul]
  --> ⊢ boys 0 (p * (X.ofLp 0 ^ 2 + X.ofLp 1 ^ 2 + X.ofLp 2 ^ 2)) = if 1234567e-11 < p * (X.ofLp 0 ^ 2 + X.ofLp 1 ^ 2 + X.ofLp 2 ^ 2) then erf √(p * (X.ofLp 0 ^ 2 + X.ofLp 1 ^ 2 + X.ofLp 2 ^ 2)) / √(p * (X.ofLp 0 ^ 2 + X.ofLp 1 ^ 2 + X.ofLp 2 ^ 2)) * √Real.pi / 2 else boys 0 (p * (X.ofLp 0 ^ 2 + X.ofLp 1 ^ 2 + X.ofLp 2 ^ 2))
  generalize p*(X 0^2+X 1^2+X 2^2)=t
  --> t : ℝ  ⊢ boys 0 t = if 1234567e-11 < t then erf √t / √t * √Real.pi / 2 else boys 0 t
  split_ifs with h
  --> h : 1234567e-11 < t  ⊢ boys 0 t = erf √t / √t * √Real.pi / 2
  · have t0:0< t:=by linarith
    have:=softCoulomb_eq_erf 1 (Real.sqrt_pos.2 t0).ne'
    --> this : softCoulomb 1 √t = erf (1 * √t) / √t
    simp only [softCoulomb_eq_boys,one_pow,one_mul,Real.sq_sqrt t0.le] at this
    --> this : 2 * 1 / √Real.pi * boys 0 t = erf √t / √t
    rw [←this];/-> ⊢ boys 0 t = 2 * 1 / √Real.pi * boys 0 t * √Real.pi / 2 -/ field_simp
  --> h : ¬1234567e-11 < t  ⊢ boys 0 t = boys 0 t
  · rfl
lemma upper (h:U.Facts):quantity≤ eup := by
  obtain ⟨h,w,-⟩:=h
  --> h : ∀ i < 93, 0 < ga i;  w : ∀ i < 17, 0 < gW i i
  let b (i):=gto (ga i) (.toLp 2 fun k=>gA i k) (fun _=>0)
  have P (i) (hi:i<93):0< ga i:=h i (by simpa using hi)
  have t (i) (hi:i<93):Trial (b i):=by have:=P i hi;dsimp [b];/-> this : 0 < ga i  ⊢ Trial (gto (ga i) (WithLp.toLp 2 fun k => gA i ↑k) fun x => 0) -/ fun_prop (disch:=assumption)
  have Q {i j} (hi:i∈range 93) (hj:j∈range 93):=add_pos (P i (mem_range.1 hi)) (P j (mem_range.1 hj))
  --> Q : ∀ {i j : ℕ}, i ∈ range 93 → j ∈ range 93 → 0 < ga i + ga j
  have o:Orbitals 17 (combine 93 b gU):=orbitals_of_gramSchmidt t gS gC gW (fun i hi j hj=>by simp only [b,gto_overlap (add_pos (P i hi) (P j hj)),gS,Finset.prod_range,ov]) (fun j _ i _=>by rw [gW];all_goals simp only [sum_range]) (fun i p=>by rw [gU];all_goals simp only [sum_range]) (fun i hi=>w i (by simpa using hi))
  refine (qle o).trans_eq ?_
  --> ⊢ form (molecule 34 17 nuclei) (occupy 34 17 (combine 93 b gU) (combine 93 b gU)) (occupy 34 17 (combine 93 b gU) (combine 93 b gU)) = eup
  rw [(elements_molecule 34 17 nuclei).density (P:=gP) (Q:=gP) t o o rfl (fun _ _=>rfl) (fun _ _=>rfl),nrep,eup]
  refine congrArg₂ (fun x y:ℝ=>enn+x+y/2) ?_ ?_ <;> refine sum_congr rfl fun i hi=>sum_congr rfl fun j hj=>?_
  --> i : ℕ;  hi : i ∈ range 93;  j : ℕ;  hj : j ∈ range 93
  --> ⊢ (gP i j + gP i j) * form₁ (fun y => -(List.map (fun n => n.1 / ‖y - n.2‖) nuclei).sum) (b i) (b j) = (gP i j + gP i j) * gH i j
  · have a:=t i (mem_range.1 hi)
    --> a : Trial (b i)
    have c:=t j (mem_range.1 hj)
    --> c : Trial (b j)
    refine congrArg _ ((form₁_eq vn_w a c).trans ?_)
    --> ⊢ ∑ k, (∫ (x : Space), pd (unit k) (b i) x * pd (unit k) (b j) x) / 2 + ∫ (x : Space), vn x * (b i x * b j x) = gH i j
    simp (disch:=fun_prop) only [vn_eq,neg_mul,integral_neg,sum_mul,mul_assoc,integral_finsetSum,integral_const_mul]
    --> ⊢ … + -∑ x ∈ range 7, ZZ x * ∫ (a : Space), 1 / ‖a - RR x‖ * (b i a * b j a) = gH i j
    simp only [b,gto_slopes (Q hi hj),gto_coulomb (Q hi hj),hermiteSum,zero_add,sum_range_one,gb]
    simp only [gH,sum_range (n:=3),Finset.prod_range,Fin.ext_iff];rfl
  --> i : ℕ;  hi : i ∈ range 93;  j : ℕ;  hj : j ∈ range 93
  --> ⊢ ∑ r ∈ range 93, ∑ s ∈ range 93, ((gP i j + gP i j) * (gP r s + gP r s) - gP i s * gP j r - gP i s * gP j r) * ∫ (y : Space) (z : Space), (b i * b j) y * (b r * b s) z / ‖y - z‖ = ∑ r ∈ range 93, ∑ s ∈ range 93, ((gP i j + gP i j) * (gP r s + gP r s) - gP i s * gP j r - gP i s * gP j r) * gG i j r s
  · refine sum_congr rfl fun k hk=>sum_congr rfl fun l hl=>congrArg _ ?_
    --> k : ℕ;  hk : k ∈ range 93;  l : ℕ;  hl : l ∈ range 93
    --> ⊢ ∫ (y : Space) (z : Space), (b i * b j) y * (b k * b l) z / ‖y - z‖ = gG i j k l
    simp only [b,Pi.mul_apply,gto_repulsion (Q hi hj) (Q hk hl),hermiteSum,zero_add,sum_range_one,show (![0,0,0]+![0,0,0]:Fin 3→ℕ)=![0,0,0] by decide,gb,Matrix.cons_val,pow_zero,one_mul];rfl
end

-- Module L
def L.Facts : Prop :=
  (((0 : ℝ) < (Numerics.«ww»)) ∧ ((0 : ℝ) < (Numerics.«kk»))) ∧
  (∀ «a» : ℕ, «a» < (7 : ℕ) → (((0 : ℝ) < (Numerics.«ss» «a»)) ∧ (((0 : ℝ) < (Numerics.«bb» «a»)) ∧ (((0 : ℝ) < (Numerics.«vv» «a»)) ∧ (((0 : ℝ) < (Numerics.«zz» «a»)) ∧ (((0 : ℝ) < (Numerics.«pol» «a» (0 : ℝ))) ∧ … (the rest restates the numerics in Lean)
section
open QM Numerics Finset
noncomputable def YY (a:ℕ) (r:ℝ):=zz a*(softCoulomb (nu a) r-(1-win a r)/r)+de a
lemma polm (a) {l r:ℝ} (h:0≤ l) (k:l≤ r):pol a l≤ pol a r := by unfold pol;/-> ⊢ ∑ k ∈ range 7, |pp a k| * l ^ k ≤ ∑ k ∈ range 7, |pp a k| * r ^ k -/ gcongr
lemma radial_ok (H:L.Facts) {a} (ha:a<7) {r:ℝ} (hr:0< r):0≤ YY a r+win a r*mm a r := by
  obtain ⟨s,b,v,z,p,m,d⟩:=H.2.1 a ha
  --> s : 0 < ss a;  b : 0 < bb a;  v : 0 < vv a;  z : 0 < zz a;  p : 0 < pol a 0;  m : 0 < mm a (gr 100000)
  --> d : zz a / gr 100000 < de a
  have n:0≤ nu a:=by unfold nu;/-> ⊢ 0 ≤ 1 / √(ww + vv a) -/ positivity
  have w (r):0< win a r:=Real.exp_pos _
  have W {l r:ℝ} (h:0≤ l) (k:l≤ r):win a r≤ win a l:=by unfold win;/-> ⊢ Real.exp (-(2 * bb a * r ^ 2)) ≤ Real.exp (-(2 * bb a * l ^ 2)) -/ gcongr
  have M {l:ℝ} (h:0≤ l) (k:l≤ r):mm a l≤ mm a r:=by
    have:=p.trans_le (polm a le_rfl h)
    --> this : 0 < pol a l
    have:=polm a h k
    --> this : pol a l ≤ pol a r
    unfold mm;/-> ⊢ 2 * bb a ^ 2 * l ^ 2 - 3 * bb a - zz a ^ 2 / 18 + kk - 1 / pol a l ≤ 2 * bb a ^ 2 * r ^ 2 - 3 * bb a - zz a ^ 2 / 18 + kk - 1 / pol a r -/ gcongr
  have g (i):0≤ gr i:=div_nonneg (sub_nonneg.2 (Real.one_le_exp (by positivity))) (by norm_num)
  unfold YY
  --> ⊢ 0 ≤ zz a * (softCoulomb (nu a) r - (1 - win a r) / r) + de a + win a r * mm a r
  rcases le_total r (gr 100000) with c|c
  --> c : r ≤ gr 100000
  · obtain ⟨i,hi,l,u⟩:=exists_mesh_cell gr (by norm_num) ⟨by simpa [gr] using hr.le,c⟩
    --> i : ℕ;  hi : i < 100000;  l : gr i ≤ r;  u : r ≤ gr (i + 1)
    have C:=H.2.2.1 a ha i hi
    --> C : 0 < cel a (gr i) (gr (i + 1))
    have G:=g i
    --> G : 0 ≤ gr i
    generalize gr (i+1)=y at *
    --> y : ℝ;  u : r ≤ y;  C : 0 < cel a (gr i) y
    generalize gr i=x at *
    --> x : ℝ;  l : x ≤ r;  G : 0 ≤ x;  C : 0 < cel a x y
    have A:sof (nu a) y≤ softCoulomb (nu a) r:=by
      rw [softCoulomb_eq_boys,sof];refine mul_le_mul_of_nonneg_left ?_ (by positivity)
      --> ⊢ boys 0 (nu a ^ 2 * y ^ 2) ≤ boys 0 (nu a ^ 2 * r ^ 2)
      apply boys_antitone;/-> ⊢ nu a ^ 2 * r ^ 2 ≤ nu a ^ 2 * y ^ 2 -/ gcongr
    have B:(1-win a r)/r≤ if x<0.01 then 2*bb a*y else (1-win a y)/x:=by
      split_ifs with e
      --> e : x < 1e-2  ⊢ (1 - win a r) / r ≤ 2 * bb a * y
      · rw [div_le_iff₀ hr,win];/-> ⊢ 1 - Real.exp (-(2 * bb a * r ^ 2)) ≤ 2 * bb a * y * r -/ nlinarith [Real.add_one_le_exp (-(2*bb a*r^2)),mul_le_mul_of_nonneg_left u (mul_pos b hr).le]
      --> e : ¬x < 1e-2  ⊢ (1 - win a r) / r ≤ (1 - win a y) / x
      · have:win a y≤ 1:=(W le_rfl (hr.le.trans u)).trans (by simp [win])
        exact div_le_div₀ (by linarith) (by linarith [W hr.le u]) (by linarith) l
    have D:min (win a x*mm a x) (win a y*mm a x)≤ win a r*mm a x:=by
      rcases le_total 0 (mm a x) with e|e
      --> e : 0 ≤ mm a x
      · exact min_le_of_right_le (mul_le_mul_of_nonneg_right (W hr.le u) e)
      --> e : mm a x ≤ 0
      · exact min_le_of_left_le (mul_le_mul_of_nonpos_right (W G l) e)
    unfold cel at C
    --> C : 0 < zz a * (sof (nu a) y - if x < 1e-2 then 2 * bb a * y else (1 - win a y) / x) + de a + min (win a x * mm a x) (win a y * mm a x)
    linarith [mul_le_mul_of_nonneg_left (sub_le_sub A B) z.le,mul_le_mul_of_nonneg_left (M G l) (w r).le]
  --> c : gr 100000 ≤ r
  · have:0< gr 100000:=by norm_num [gr]
    have A:zz a/r≤ zz a/gr 100000:=by gcongr
    linear_combination A+d.le+(mul_pos (w r) (m.trans_le (M (g _) c))).le+mul_nonneg z.le (softCoulomb_nonneg n r)+(mul_pos z (div_pos (w r) hr)).le
lemma cover (H:L.Facts) (x:Space):∑ a∈range 7,ss a*win a ‖x-RR a‖≤ 1 := by
  have c (t:ℝ) (n:ℕ):∃ i< n+1,(i=0∨gx i≤ t)∧(i=n∨t≤ gx (i+1)):=by
    induction n with
    --> ⊢ ∃ i < 0 + 1, (i = 0 ∨ gx i ≤ t) ∧ (i = 0 ∨ t ≤ gx (i + 1))
    | zero=>exact ⟨0,by simp⟩
    | succ n ih=>
      --> ih : ∃ i < n + 1, (i = 0 ∨ gx i ≤ t) ∧ (i = n ∨ t ≤ gx (i + 1))
      --> ⊢ ∃ i < n + 1 + 1, (i = 0 ∨ gx i ≤ t) ∧ (i = n + 1 ∨ t ≤ gx (i + 1))
      obtain ⟨i,a,b,c⟩:=ih
      --> i : ℕ;  a : i < n + 1;  b : i = 0 ∨ gx i ≤ t;  c : i = n ∨ t ≤ gx (i + 1)
      rcases le_total (gx (n+1)) t with h|h
      --> h : gx (n + 1) ≤ t
      · exact ⟨n+1,by omega,.inr h,.inl rfl⟩
      --> h : t ≤ gx (n + 1)
      · exact ⟨i,by omega,b,.inr (c.elim (fun e=>e ▸ h) id)⟩
  have d (t:ℝ) (k):∃ i<400,∀ a<7,win a (t-XX a k)≤ tw a k i:=by
    obtain ⟨i,h,l,u⟩:=c t 399
    --> i : ℕ;  h : i < 399 + 1;  l : i = 0 ∨ gx i ≤ t;  u : i = 399 ∨ t ≤ gx (i + 1)
    refine ⟨i,h,fun a ha=>?_⟩
    --> a : ℕ;  ha : a < 7
    have:=(H.2.1 a ha).2.1
    --> this : 0 < bb a
    unfold tw win;rw [←sq_abs (t-_)];gcongr
    --> ⊢ max 0 (max (if i = 0 then 0 else gx i - XX a k) (if i = 399 then 0 else XX a k - gx (i + 1))) ≤ |t - XX a k|
    refine max_le (abs_nonneg _) (max_le ?_ ?_) <;> split_ifs with e
    --> e : i = 0  ⊢ 0 ≤ |t - XX a k|
    · positivity
    --> e : ¬i = 0  ⊢ gx i - XX a k ≤ |t - XX a k|
    · linarith [l.resolve_left e,le_abs_self (t-XX a k)]
    --> e : i = 399  ⊢ 0 ≤ |t - XX a k|
    · positivity
    --> e : ¬i = 399  ⊢ XX a k - gx (i + 1) ≤ |t - XX a k|
    · linarith [u.resolve_left e,neg_le_abs (t-XX a k)]
  obtain ⟨i,hi,I⟩:=d (x 0) 0
  --> i : ℕ;  hi : i < 400;  I : ∀ a < 7, win a (x.ofLp 0 - XX a 0) ≤ tw a 0 i
  obtain ⟨j,hj,J⟩:=d (x 1) 1
  --> j : ℕ;  hj : j < 400;  J : ∀ a < 7, win a (x.ofLp 1 - XX a 1) ≤ tw a 1 j
  obtain ⟨k,hk,K⟩:=d (x 2) 2
  --> k : ℕ;  hk : k < 400;  K : ∀ a < 7, win a (x.ofLp 2 - XX a 2) ≤ tw a 2 k
  refine le_trans (sum_le_sum fun a ha=>?_) (H.2.2.2.2.1 i hi j hj k hk)
  --> a : ℕ;  ha : a ∈ range 7  ⊢ ss a * win a ‖x - RR a‖ ≤ ss a * (tw a 0 i * tw a 1 j * tw a 2 k)
  rw [mem_range] at ha
  --> ha : a < 7
  refine mul_le_mul_of_nonneg_left (le_of_eq_of_le ?_ (mul_le_mul (mul_le_mul (I a ha) (J a ha) (Real.exp_nonneg _) (Real.exp_nonneg _)) (K a ha) (Real.exp_nonneg _) (by unfold tw win;positivity))) (H.2.1 a ha).1.le
  --> ⊢ win a ‖x - RR a‖ = win a (x.ofLp 0 - XX a 0) * win a (x.ofLp 1 - XX a 1) * win a (x.ofLp 2 - XX a 2)
  simp [win,←Real.exp_add,EuclideanSpace.norm_sq_eq,Fin.sum_univ_three,RR];/-> ⊢ -(2 * bb a * ((x.ofLp 0 - XX a 0) ^ 2 + (x.ofLp 1 - XX a 1) ^ 2 + (x.ofLp 2 - XX a 2) ^ 2)) = -(2 * bb a * (x.ofLp 0 - XX a 0) ^ 2) + -(2 * bb a * (x.ofLp 1 - XX a 1) ^ 2) + -(2 * bb a * (x.ofLp 2 - XX a 2) ^ 2) -/ ring
noncomputable def qq (i:ℕ):ℕ×ℤ×ℕ:=(ql i,if i<2 then 0 else (i:ℤ)-3,qj i)
lemma qmem:∀ i<5,qq i∈hydrogenShells 2:=by intro i h;/-> i : ℕ;  h : i < 5 -/ interval_cases i <;> simp [qq,ql,qj,hydrogenShells]
lemma mom {z:ℝ} (hz:0< z) {i j} (hi:i<5) (hj:j<5) (k:ℕ):∫ x:Space,‖x‖^k*(hydrogenState z (qq i) x*hydrogenState z (qq j) x)=gm z i j k := by
  have:=trial_hydrogenState hz (qmem i hi)
  --> this : Trial (hydrogenState z (qq i))
  have:=trial_hydrogenState hz (qmem j hj)
  --> this : Trial (hydrogenState z (qq j))
  have I:Integrable fun x:Space=>‖x‖^k*(hydrogenState z (qq i) x*hydrogenState z (qq j) x):=by fun_prop
  have e (R l m) (x:Space):‖x‖^k*timesHarmonic R l m x=timesHarmonic (fun r=>r^k*R r) l m x:=(mul_assoc ..).symm
  simp only [Hydrogen.state_eq,←mul_assoc,e] at I ⊢
  --> I : Integrable (fun x => timesHarmonic (fun r => r ^ k * radialHydrogen z (qq i).1 (qq i).2.2 r) (qq i).1 (qq i).2.1 x * timesHarmonic (radialHydrogen z (qq j).1 (qq j).2.2) (qq j).1 (qq j).2.1 x) volume
  --> ⊢ ∫ (x : Space), timesHarmonic (fun r => r ^ k * radialHydrogen z (qq i).1 (qq i).2.2 r) (qq i).1 (qq i).2.1 x * timesHarmonic (radialHydrogen z (qq j).1 (qq j).2.2) (qq j).1 (qq j).2.1 x = gm z i j k
  rw [integral_timesHarmonic_mul_timesHarmonic (Hydrogen.valid (qmem i hi)) (Hydrogen.valid (qmem j hj)) I,gm]
  --> ⊢ (if (qq i).1 = (qq j).1 ∧ (qq i).2.1 = (qq j).2.1 then ∫ (r : ℝ) in Set.Ioi 0, r ^ 2 * (… * radialHydrogen z (qq j).1 (qq j).2.2 r) else 0) = if i = j ∨ i + j = 1 then ∑ u ∈ range (qj i + 1), ∑ v ∈ range (qj j + 1), co z i u * co z j v * mo (2 + k + ql i + ql j + u + v) (ka z i + ka z j) else 0
  refine if_congr (by clear * - hi hj;interval_cases i <;> interval_cases j <;> simp [qq,ql]) ?_ rfl
  --> ⊢ ∫ (r : ℝ) in Set.Ioi 0, r ^ 2 * (r ^ k * radialHydrogen z (qq i).1 (qq i).2.2 r * radialHydrogen z (qq j).1 (qq j).2.2 r) = ∑ u ∈ range (qj i + 1), ∑ v ∈ range (qj j + 1), co z i u * co z j v * mo (2 + k + ql i + ql j + u + v) (ka z i + ka z j)
  have R (i r):radialHydrogen z (qq i).1 (qq i).2.2 r=∑ u∈range (qj i+1),co z i u*r^(ql i+u)*Real.exp (-ka z i*r):=by
    simp only [qq,radialHydrogen,radialSturmian,laguerre,mul_sum,sum_mul,co,ka]
    refine sum_congr rfl fun u _=>?_
    --> u : ℕ;  x✝ : u ∈ range (qj i + 1)  ⊢ (long)
    rw [mul_pow _ r];ring
  have c:0< ka z i+ka z j:=by unfold ka;/-> ⊢ 0 < z / (↑(qj i) + ↑(ql i) + 1) + z / (↑(qj j) + ↑(ql j) + 1) -/ positivity
  have m (n:ℕ):∫ r in Set.Ioi (0:ℝ),r^n*Real.exp (-((ka z i+ka z j)*r))=mo n (ka z i+ka z j):=by
    have:=Real.integral_rpow_mul_exp_neg_mul_Ioi (a:=n+1) (by positivity) c
    --> this : ∫ (t : ℝ) in Set.Ioi 0, t ^ (↑n + 1 - 1) * Real.exp (-((ka z i + ka z j) * t)) = (1 / (ka z i + ka z j)) ^ (↑n + 1) * Real.Gamma (↑n + 1)
    simp only [add_sub_cancel_right,Real.rpow_natCast,Real.Gamma_nat_eq_factorial] at this
    --> this : ∫ (t : ℝ) in Set.Ioi 0, t ^ n * Real.exp (-((ka z i + ka z j) * t)) = (1 / (ka z i + ka z j)) ^ (↑n + 1) * ↑n.factorial
    rw [this,←Nat.cast_succ,Real.rpow_natCast,one_div_pow,one_div_mul_eq_div];/-> ⊢ ↑n.factorial / (ka z i + ka z j) ^ n.succ = mo n (ka z i + ka z j) -/ rfl
  have J (n:ℕ) (d:ℝ):=(Integrable.of_integral_ne_zero ((m n).trans_ne (by unfold mo;positivity))).const_mul d
  --> J : ∀ (n : ℕ) (d : ℝ), Integrable (fun x => d * (x ^ n * Real.exp (-((ka z i + ka z j) * x)))) (volume.restrict (Set.Ioi 0))
  simp only [←m,←integral_const_mul]
  --> ⊢ … = ∑ x ∈ range (qj i + 1), ∑ x_1 ∈ range (qj j + 1), ∫ (a : ℝ) in Set.Ioi 0, co z i x * co z j x_1 * (a ^ (2 + k + ql i + ql j + x + x_1) * Real.exp (-((ka z i + ka z j) * a)))
  rw [←sum_product',←integral_finsetSum _ fun _ _=>J _ _]
  --> ⊢ … = ∫ (a : ℝ) in Set.Ioi 0, ∑ i_1 ∈ range (qj i + 1) ×ˢ range (qj j + 1), co z i i_1.1 * co z j i_1.2 * (a ^ (2 + k + ql i + ql j + i_1.1 + i_1.2) * Real.exp (-((ka z i + ka z j) * a)))
  congr 1;ext r
  --> r : ℝ  ⊢ … = ∑ i_1 ∈ …, co z i i_1.1 * co z j i_1.2 * (r ^ … * Real.exp (-((ka z i + ka z j) * r)))
  rw [R,R,mul_assoc,sum_mul_sum,←sum_product',mul_sum,mul_sum]
  --> ⊢ ∑ i_1 ∈ …, r ^ 2 * (r ^ k * (co z i i_1.1 * r ^ (ql i + i_1.1) * Real.exp (-ka z i * r) * (co z j i_1.2 * r ^ (ql j + i_1.2) * Real.exp (-ka z j * r)))) = ∑ i_1 ∈ range (qj i + 1) ×ˢ range (qj j + 1), …
  refine sum_congr rfl fun u _=>?_
  --> u : ℕ × ℕ;  x✝ : u ∈ range (qj i + 1) ×ˢ range (qj j + 1)
  --> ⊢ r ^ 2 * (r ^ k * (co z i u.1 * r ^ (ql i + u.1) * Real.exp (-ka z i * r) * (co z j u.2 * r ^ (ql j + u.2) * Real.exp (-ka z j * r)))) = co z i u.1 * co z j u.2 * (r ^ (2 + k + ql i + ql j + u.1 + u.2) * Real.exp (-((ka z i + ka z j) * r)))
  simp only [add_mul,neg_add,Real.exp_add,neg_mul];/-> ⊢ r ^ 2 * (r ^ k * (co z i u.1 * r ^ (ql i + u.1) * Real.exp (-(ka z i * r)) * (co z j u.2 * r ^ (ql j + u.2) * Real.exp (-(ka z j * r))))) = co z i u.1 * co z j u.2 * (… * (Real.exp (-(ka z i * r)) * Real.exp (-(ka z j * r)))) -/ ring
noncomputable def chi (a) (x:Space):=Real.exp (-bb a*‖x-RR a‖^2)
noncomputable def psi (a i) (x:Space):=hydrogenState (zz a) (qq i) (x-RR a)
lemma chis (a x):win a ‖x-RR a‖=chi a x^2:=by rw [chi,←Real.exp_nat_mul,win];congr 1;push_cast;/-> ⊢ -(2 * bb a * ‖x - RR a‖ ^ 2) = 2 * (-bb a * ‖x - RR a‖ ^ 2) -/ ring
lemma chit (H:L.Facts) (a:Fin 7):Trial (chi a):=by have:=(H.2.1 a a.2).2.1;unfold chi;/-> this : 0 < bb ↑a  ⊢ Trial fun x => Real.exp (-bb ↑a * ‖x - RR ↑a‖ ^ 2) -/ fun_prop (disch:=positivity)
lemma psit (H:L.Facts) (a:Fin 7) (i:Fin 5):Trial (psi a i):=by
  have:=trial_hydrogenState (H.2.1 a a.2).2.2.2.1 (qmem i i.2)
  --> this : Trial (hydrogenState (zz ↑a) (qq ↑i))
  unfold psi;/-> ⊢ Trial fun x => hydrogenState (zz ↑a) (qq ↑i) (x - RR ↑a) -/ fun_prop
noncomputable def va (a) (x:Space):=softCoulomb (nu a) ‖x-RR a‖-1/‖x-RR a‖
@[fun_prop] lemma vaw (a):Weight (va a):=by unfold va nu;/-> ⊢ Weight fun x => softCoulomb (1 / √(ww + vv a)) ‖x - RR a‖ - 1 / ‖x - RR a‖ -/ fun_prop (disch:=positivity)
lemma loc (H:L.Facts) (a:Fin 7) {f:(Space→ℝ)} (hf:Test f):(∫ x,gradSq (fun x=>chi a x*f x) x)=(∫ x,chi a x^2*gradSq f x)-2*∫ x,(2*bb a^2*‖x-RR a‖^2-3*bb a)*(chi a x*f x)^2:=by
  have t:=chit H a
  --> t : Trial (chi ↑a)
  have s:ContDiff ℝ (⊤:ℕ∞) (chi a):=(contDiff_const.mul ((contDiff_id.sub contDiff_const).norm_sq ℝ)).exp
  have e:chi a=gto (bb a) (RR a) (fun _=>0):=by ext x;/-> x : Space  ⊢ chi (↑a) x = gto (bb ↑a) (RR ↑a) (fun x => 0) x -/ simp [chi,gto]
  --> e : chi ↑a = gto (bb ↑a) (RR ↑a) fun x => 0
  have l (x):lap (chi a) x=2*(2*bb a^2*‖x-RR a‖^2-3*bb a)*chi a x:=by
    rw [e,lap_gto];simp [gto,Fin.sum_univ_three,Fin.prod_univ_three,EuclideanSpace.norm_sq_eq];ring
  have D {g:(Space→ℝ)} (h:ContDiff ℝ (⊤:ℕ∞) g) (v):ContDiff ℝ (⊤:ℕ∞) (pd v g):=(h.fderiv_right (by simp)).clm_apply contDiff_const
  have I (v):Integrable fun x=>chi a x*pd v (pd v (chi a)) x*f x^2:=Test.integrable_mul (by fun_prop) (s.continuous.mul (D (D s v) v).continuous)
  simp only [gradSq,mul_sum]
  --> ⊢ ∫ (x : Space), ∑ k, pd (unit k) (fun x => chi (↑a) x * f x) x ^ 2 = (∫ (x : Space), ∑ i, chi (↑a) x ^ 2 * pd (unit i) f x ^ 2) - …
  rw [integral_finsetSum _ (by intros;fun_prop),integral_finsetSum _ (by intros;/-> i✝ : Fin 3;  a✝ : i✝ ∈ univ  ⊢ Integrable (fun x => chi (↑a) x ^ 2 * pd (unit i✝) f x ^ 2) volume -/ fun_prop)]
  --> ⊢ ∑ i, ∫ (a_1 : Space), pd (unit i) (fun x => chi (↑a) x * f x) a_1 ^ 2 = (∑ i, ∫ (a_1 : Space), chi (↑a) a_1 ^ 2 * pd (unit i) f a_1 ^ 2) - …
  simp only [integral_pd_mul_sq s hf,sum_sub_distrib]
  --> ⊢ (∑ x, ∫ (x_1 : Space), chi (↑a) x_1 ^ 2 * pd (unit x) f x_1 ^ 2) - ∑ x, ∫ (x_1 : Space), chi (↑a) x_1 * pd (unit x) (pd (unit x) (chi ↑a)) x_1 * f x_1 ^ 2 = …
  congr 1
  --> ⊢ ∑ x, ∫ (x_1 : Space), chi (↑a) x_1 * pd (unit x) (pd (unit x) (chi ↑a)) x_1 * f x_1 ^ 2 = 2 * ∫ (x : Space), (2 * bb ↑a ^ 2 * ‖x - RR ↑a‖ ^ 2 - 3 * bb ↑a) * (chi (↑a) x * f x) ^ 2
  rw [←integral_finsetSum _ fun _ _=>I _,←integral_const_mul]
  --> ⊢ ∫ (a_1 : Space), ∑ i, chi (↑a) a_1 * pd (unit i) (pd (unit i) (chi ↑a)) a_1 * f a_1 ^ 2 = ∫ (a_1 : Space), 2 * ((2 * bb ↑a ^ 2 * ‖a_1 - RR ↑a‖ ^ 2 - 3 * bb ↑a) * (chi (↑a) a_1 * f a_1) ^ 2)
  congr 1;ext x;rw [←sum_mul,←mul_sum,←lap,l];/-> x : Space  ⊢ chi (↑a) x * (2 * (2 * bb ↑a ^ 2 * ‖x - RR ↑a‖ ^ 2 - 3 * bb ↑a) * chi (↑a) x) * f x ^ 2 = 2 * ((2 * bb ↑a ^ 2 * ‖x - RR ↑a‖ ^ 2 - 3 * bb ↑a) * (chi (↑a) x * f x) ^ 2) -/ ring
set_option maxHeartbeats 2000000 in
lemma atomic (H:L.Facts) (a:Fin 7) {f:(Space→ℝ)} (hf:Test f):0≤ (∫ x,chi a x^2*(gradSq f x/2+kk*f x^2))+zz a*(∫ x,va a x*f x^2)+de a*(∫ x,f x^2)+∑ i∈range 5,dep a i*(∫ x,psi a i x*(chi a x*f x))^2:=by
  obtain ⟨s,b,v,z,p,-⟩:=H.2.1 a a.2
  --> s : 0 < ss ↑a;  b : 0 < bb ↑a;  v : 0 < vv ↑a;  z : 0 < zz ↑a;  p : 0 < pol (↑a) 0
  have t:=chit H a
  --> t : Trial (chi ↑a)
  have T:=psit H a
  --> T : ∀ (i : Fin 5), Trial (psi ↑a ↑i)
  have L:=loc H a hf
  --> L : ∫ (x : Space), gradSq (fun x => chi (↑a) x * f x) x = (∫ (x : Space), chi (↑a) x ^ 2 * gradSq f x) - 2 * ∫ (x : Space), (2 * bb ↑a ^ 2 * ‖x - RR ↑a‖ ^ 2 - 3 * bb ↑a) * (chi (↑a) x * f x) ^ 2
  have E:(∫ x,chi a x^2*(gradSq f x/2+kk*f x^2))=(∫ x,chi a x^2*gradSq f x)/2+kk*∫ x,(chi a x*f x)^2:=by
    rw [←integral_div,←integral_const_mul,←integral_add (by fun_prop) (by fun_prop)];congr 1;ext x;/-> x : Space  ⊢ … = chi (↑a) x ^ 2 * gradSq f x / 2 + kk * (chi (↑a) x * f x) ^ 2 -/ ring
  have hu:Test fun x=>chi a x*f x:=⟨(contDiff_const.mul ((contDiff_id.sub contDiff_const).norm_sq ℝ)).exp.mul hf.1,hf.2.mul_left⟩
  obtain ⟨u,U⟩:∃ u:(Space→ℝ),∀ x,chi a x*f x=u x:=⟨_,fun _=>rfl⟩
  simp only [U] at L E hu ⊢
  --> L : ∫ (x : Space), gradSq (fun x => u x) x = … - 2 * ∫ (x : Space), … * u x ^ 2
  --> E : … = … + kk * ∫ (x : Space), u x ^ 2;  hu : Test fun x => u x
  --> ⊢ 0 ≤ … + ∑ x ∈ range 5, dep (↑a) x * (∫ (x_1 : Space), psi (↑a) x x_1 * u x_1) ^ 2
  have S:=hydrogen_shells z (RR a) 2 hu
  --> S : (bohrLevel (zz ↑a) 2 * ∫ (x : Space), u x ^ 2) - ∑ q ∈ hydrogenShells 2, (bohrLevel (zz ↑a) 2 - bohrLevel (zz ↑a) (q.2.2 + q.1)) * (∫ (x : Space), hydrogenState (zz ↑a) q (x - RR ↑a) * u x) ^ 2 ≤ form₁ (fun x => -zz ↑a / ‖x - RR ↑a‖) (fun x => u x) fun x => u x
  rw [form₁_self (by fun_prop) hu.trial,show hydrogenShells 2=(range 5).image qq by decide,sum_image (by intro i hi j hj;exact (by decide:∀ i∈range 5,∀ j∈range 5,qq i=qq j→i=j) i hi j hj)] at S
  --> S : … - ∑ x ∈ range 5, (bohrLevel (zz ↑a) 2 - bohrLevel (zz ↑a) ((qq x).2.2 + (qq x).1)) * (∫ (x_1 : Space), hydrogenState (zz ↑a) (qq x) (x_1 - RR ↑a) * u x_1) ^ 2 ≤ (∫ (x : Space), gradSq (fun x => u x) x) / 2 + ∫ (x : Space), -zz ↑a / ‖x - RR ↑a‖ * u x ^ 2
  obtain ⟨P,hP⟩:∃ P:(Space→ℝ),P=fun x=>pol a ‖x-RR a‖:=⟨_,rfl⟩
  have wP:Weight P:=by rw [hP];unfold pol;/-> ⊢ Weight fun x => ∑ k ∈ range 7, |pp (↑a) k| * ‖x - RR ↑a‖ ^ k -/ fun_prop
  have G (i j:Fin 5):∫ x,P x*(psi a i x*psi a j x)=∑ k∈range 7,|pp a k| *gm (zz a) i j k:=by
    have:=trial_hydrogenState z (qmem i i.2)
    --> this : Trial (hydrogenState (zz ↑a) (qq ↑i))
    have:=trial_hydrogenState z (qmem j j.2)
    --> this : Trial (hydrogenState (zz ↑a) (qq ↑j))
    rw [hP]
    --> ⊢ ∫ (x : Space), (fun x => pol ↑a ‖x - RR ↑a‖) x * (psi (↑a) (↑i) x * psi (↑a) (↑j) x) = …
    refine (integral_sub_right_eq_self (fun x:Space=>pol a ‖x‖*(hydrogenState (zz a) (qq i) x*hydrogenState (zz a) (qq j) x)) (RR a)).trans ?_
    --> ⊢ ∫ (x : Space), pol ↑a ‖x‖ * (hydrogenState (zz ↑a) (qq ↑i) x * hydrogenState (zz ↑a) (qq ↑j) x) ∂volume = …
    simp (disch:=fun_prop) only [pol,sum_mul,mul_assoc,integral_finsetSum,integral_const_mul,mom z i.2 j.2]
  have B:=sum_sq_le_of_projection (b:=fun i=>∫ x,psi a i x*u x) (y:=∫ x,zz a*(va a x*f x^2)+de a*f x^2- -zz a/‖x-RR a‖*u x^2+(2*bb a^2*‖x-RR a‖^2-3*bb a)*u x^2+(kk-zz a^2/18)*u x^2) (fun c=>by
    --> c : ℕ → ℝ
    --> ⊢ (2 * ∑ i ∈ range 5, c i * ∫ (x : Space), psi (↑a) i x * u x) - quad 5 (fun i j => ∑ k ∈ range 7, |pp (↑a) k| * gm (zz ↑a) i j k) c ≤ ∫ (x : Space), zz ↑a * (va (↑a) x * f x ^ 2) + de ↑a * f x ^ 2 - -zz ↑a / ‖x - RR ↑a‖ * u x ^ 2 + (2 * bb ↑a ^ 2 * ‖x - RR ↑a‖ ^ 2 - 3 * bb ↑a) * u x ^ 2 + (kk - zz ↑a ^ 2 / 18) * u x ^ 2
    trans ∫ x,2*∑ i:Fin 5,c i*(psi a i x*u x)-∑ i:Fin 5,∑ j:Fin 5,c i*(P x*(psi a i x*psi a j x))*c j
    --> ⊢ … ≤ ∫ (x : Space), 2 * ∑ i, c ↑i * (psi (↑a) (↑i) x * u x) - ∑ i, ∑ j, c ↑i * (P x * (psi (↑a) (↑i) x * psi (↑a) (↑j) x)) * c ↑j
    · simp (disch:=fun_prop) only [quad,sum_range (n:=5),integral_sub,integral_const_mul,integral_mul_const,integral_finsetSum,G,le_refl]
    --> ⊢ ∫ (x : Space), 2 * ∑ i, c ↑i * (psi (↑a) (↑i) x * u x) - ∑ i, ∑ j, c ↑i * (P x * (psi (↑a) (↑i) x * psi (↑a) (↑j) x)) * c ↑j ≤ …
    refine integral_mono_ae (by fun_prop) (by fun_prop) ?_
    --> ⊢ (fun x => …) ≤ᵐ[volume] fun x => …
    filter_upwards [volume.ae_ne (RR a)] with x hx
    --> x : Space;  hx : x ≠ RR ↑a
    --> ⊢ 2 * ∑ i, c ↑i * (psi (↑a) (↑i) x * u x) - ∑ i, ∑ j, c ↑i * (P x * (psi (↑a) (↑i) x * psi (↑a) (↑j) x)) * c ↑j ≤ zz ↑a * (va (↑a) x * f x ^ 2) + de ↑a * f x ^ 2 - -zz ↑a / ‖x - RR ↑a‖ * u x ^ 2 + (2 * bb ↑a ^ 2 * ‖x - RR ↑a‖ ^ 2 - 3 * bb ↑a) * u x ^ 2 + (kk - zz ↑a ^ 2 / 18) * u x ^ 2
    have r:=mul_nonneg (radial_ok H a.2 (norm_pos_iff.2 (sub_ne_zero.2 hx))) (sq_nonneg (f x))
    --> r : 0 ≤ (YY ↑a ‖x - RR ↑a‖ + win ↑a ‖x - RR ↑a‖ * mm ↑a ‖x - RR ↑a‖) * f x ^ 2
    have q:=p.trans_le (polm a le_rfl (norm_nonneg (x-RR a)))
    --> q : 0 < pol ↑a ‖x - RR ↑a‖
    have k (P g u:ℝ) (h:0<P):2*g*u-P*g^2≤ u^2/P:=by rw [le_div_iff₀ h];/-> ⊢ (2 * g * u - P * g ^ 2) * P ≤ u ^ 2 -/ nlinarith only [sq_nonneg (P*g-u)]
    have k:=k _ (∑ i:Fin 5,c i*psi a i x) (u x) q
    --> k : (2 * ∑ i, c ↑i * psi (↑a) (↑i) x) * u x - pol ↑a ‖x - RR ↑a‖ * (∑ i, c ↑i * psi (↑a) (↑i) x) ^ 2 ≤ u x ^ 2 / pol ↑a ‖x - RR ↑a‖
    simp only [YY,mm,chis,va,hP,←U,Fin.sum_univ_five] at r k ⊢
    --> r : 0 ≤ (zz ↑a * (softCoulomb (nu ↑a) ‖x - RR ↑a‖ - (1 - chi (↑a) x ^ 2) / ‖x - RR ↑a‖) + de ↑a + chi (↑a) x ^ 2 * (2 * bb ↑a ^ 2 * ‖x - RR ↑a‖ ^ 2 - 3 * bb ↑a - zz ↑a ^ 2 / 18 + kk - 1 / pol ↑a ‖x - RR ↑a‖)) * f x ^ 2
    --> k : 2 * (c ↑0 * psi (↑a) (↑0) x + c ↑1 * psi (↑a) (↑1) x + c ↑2 * psi (↑a) (↑2) x + c ↑3 * psi (↑a) (↑3) x + c ↑4 * psi (↑a) (↑4) x) * (chi (↑a) x * f x) - pol ↑a ‖x - RR ↑a‖ * (c ↑0 * psi (↑a) (↑0) x + c ↑1 * psi (↑a) (↑1) x + c ↑2 * psi (↑a) (↑2) x + c ↑3 * psi (↑a) (↑3) x + c ↑4 * psi (↑a) (↑4) x) ^ 2 ≤ (chi (↑a) x * f x) ^ 2 / pol ↑a ‖x - RR ↑a‖
    --> ⊢ (long)
    linear_combination r+k) (H.2.2.2.1 a a.2)
  --> B : ∑ i ∈ range 5, (∫ (x : Space), psi (↑a) i x * u x) ^ 2 / dd (↑a) i ≤ ∫ (x : Space), zz ↑a * (va (↑a) x * f x ^ 2) + de ↑a * f x ^ 2 - -zz ↑a / ‖x - RR ↑a‖ * u x ^ 2 + (2 * bb ↑a ^ 2 * ‖x - RR ↑a‖ ^ 2 - 3 * bb ↑a) * u x ^ 2 + (kk - zz ↑a ^ 2 / 18) * u x ^ 2
  simp (disch:=fun_prop) only [integral_add,integral_sub,integral_const_mul] at B
  --> B : … ≤ ((((zz ↑a * ∫ (a_1 : Space), va (↑a) a_1 * f a_1 ^ 2) + de ↑a * ∫ (a : Space), f a ^ 2) - ∫ (a_1 : Space), -zz ↑a / ‖a_1 - RR ↑a‖ * u a_1 ^ 2) + ∫ (a_1 : Space), (2 * bb ↑a ^ 2 * ‖a_1 - RR ↑a‖ ^ 2 - 3 * bb ↑a) * u a_1 ^ 2) + (kk - zz ↑a ^ 2 / 18) * ∫ (a : Space), u a ^ 2
  have C:∑ i∈range 5,(bohrLevel (zz a) 2-bohrLevel (zz a) ((qq i).2.2+(qq i).1))*(∫ x,psi a i x*u x)^2≤ ∑ i∈range 5,(∫ x,psi a i x*u x)^2/dd a i+∑ i∈range 5,dep a i*(∫ x,psi a i x*u x)^2:=by
    rw [←sum_add_distrib];refine sum_le_sum fun i _=>?_
    --> i : ℕ;  x✝ : i ∈ range 5
    --> ⊢ (bohrLevel (zz ↑a) 2 - bohrLevel (zz ↑a) ((qq i).2.2 + (qq i).1)) * (∫ (x : Space), psi (↑a) i x * u x) ^ 2 ≤ (∫ (x : Space), psi (↑a) i x * u x) ^ 2 / dd (↑a) i + dep (↑a) i * (∫ (x : Space), psi (↑a) i x * u x) ^ 2
    have d:_≤ dep a i:=le_max_right _ _
    --> d : ka (zz ↑a) i ^ 2 / 2 - zz ↑a ^ 2 / 18 - 1 / dd (↑a) i ≤ dep (↑a) i
    have:=mul_le_mul_of_nonneg_right d (sq_nonneg (∫ x,psi a i x*u x))
    --> this : (ka (zz ↑a) i ^ 2 / 2 - zz ↑a ^ 2 / 18 - 1 / dd (↑a) i) * (∫ (x : Space), psi (↑a) i x * u x) ^ 2 ≤ dep (↑a) i * (∫ (x : Space), psi (↑a) i x * u x) ^ 2
    simp only [bohrLevel,qq,ka] at this ⊢;push_cast;/-> this : ((zz ↑a / (↑(qj i) + ↑(ql i) + 1)) ^ 2 / 2 - zz ↑a ^ 2 / 18 - 1 / dd (↑a) i) * … ≤ …  ⊢ (-(zz ↑a / (2 + 1)) ^ 2 / 2 - -(zz ↑a / (↑(qj i) + ↑(ql i) + 1)) ^ 2 / 2) * … ≤ … -/ linear_combination this
  have e:bohrLevel (zz a) 2= -zz a^2/18:=by norm_num [bohrLevel];/-> ⊢ -(zz ↑a / 3) ^ 2 / 2 = -zz ↑a ^ 2 / 18 -/ ring
  simp only [psi,e] at B C S ⊢
  --> B : ∑ i ∈ range 5, (∫ (x : Space), hydrogenState (zz ↑a) (qq i) (x - RR ↑a) * u x) ^ 2 / dd (↑a) i ≤ …
  --> C : ∑ i ∈ range 5, (-zz ↑a ^ 2 / 18 - …) * (∫ (x : Space), hydrogenState (zz ↑a) (qq i) (x - RR ↑a) * u x) ^ 2 ≤ ∑ i ∈ range 5, (∫ (x : Space), hydrogenState (zz ↑a) (qq i) (x - RR ↑a) * u x) ^ 2 / dd (↑a) i + ∑ i ∈ range 5, dep (↑a) i * (∫ (x : Space), hydrogenState (zz ↑a) (qq i) (x - RR ↑a) * u x) ^ 2
  --> S : (-zz ↑a ^ 2 / 18 * ∫ (x : Space), u x ^ 2) - ∑ x ∈ range 5, (-zz ↑a ^ 2 / 18 - …) * … ≤ …
  --> ⊢ 0 ≤ … + ∑ x ∈ range 5, dep (↑a) x * (∫ (x_1 : Space), hydrogenState (zz ↑a) (qq x) (x_1 - RR ↑a) * u x_1) ^ 2
  linarith only [B,C,S,L,E]
lemma nmb (H:L.Facts) (a:Fin 7) (i:Fin 5):∫ x,(psi a i x*chi a x)^2≤ gm (zz a) i i 0-2*bb a*gm (zz a) i i 2+2*bb a^2*gm (zz a) i i 4:=by
  obtain ⟨-,b,-,z,-⟩:=H.2.1 a a.2
  --> b : 0 < bb ↑a;  z : 0 < zz ↑a
  have t:=chit H a
  --> t : Trial (chi ↑a)
  have T:=psit H a i
  --> T : Trial (psi ↑a ↑i)
  have m (k):gm (zz a) i i k=∫ x,‖x-RR a‖^k*(psi a i x*psi a i x):=by
    rw [←mom z i.2 i.2,←integral_sub_right_eq_self _ (RR a)];/-> ⊢ ∫ (x : Space), ‖x - RR ↑a‖ ^ k * (hydrogenState (zz ↑a) (qq ↑i) (x - RR ↑a) * hydrogenState (zz ↑a) (qq ↑i) (x - RR ↑a)) ∂volume = … -/ rfl
  simp only [m,←integral_const_mul]
  --> ⊢ … ≤ ((∫ (x : Space), ‖x - RR ↑a‖ ^ 0 * (psi (↑a) (↑i) x * psi (↑a) (↑i) x)) - ∫ (a_1 : Space), 2 * bb ↑a * (‖a_1 - RR ↑a‖ ^ 2 * (psi (↑a) (↑i) a_1 * psi (↑a) (↑i) a_1))) + ∫ (a_1 : Space), 2 * bb ↑a ^ 2 * (‖a_1 - RR ↑a‖ ^ 4 * (psi (↑a) (↑i) a_1 * psi (↑a) (↑i) a_1))
  rw [←integral_sub (by fun_prop) (by fun_prop),←integral_add (by fun_prop) (by fun_prop)]
  --> ⊢ … ≤ ∫ (a_1 : Space), ‖a_1 - RR ↑a‖ ^ 0 * … - 2 * bb ↑a * (‖a_1 - RR ↑a‖ ^ 2 * …) + 2 * bb ↑a ^ 2 * (‖a_1 - RR ↑a‖ ^ 4 * (psi (↑a) (↑i) a_1 * psi (↑a) (↑i) a_1))
  refine integral_mono (by fun_prop) (by fun_prop) fun x=>?_
  --> x : Space
  --> ⊢ (psi (↑a) (↑i) x * chi (↑a) x) ^ 2 ≤ ‖x - RR ↑a‖ ^ 0 * (psi (↑a) (↑i) x * psi (↑a) (↑i) x) - 2 * bb ↑a * (‖x - RR ↑a‖ ^ 2 * (psi (↑a) (↑i) x * psi (↑a) (↑i) x)) + 2 * bb ↑a ^ 2 * (‖x - RR ↑a‖ ^ 4 * (psi (↑a) (↑i) x * psi (↑a) (↑i) x))
  have e (t:ℝ) (h:0≤ t):Real.exp (-t)≤ 1-t+t^2/2:=by
    rw [Real.exp_neg,inv_le_iff_one_le_mul₀ (Real.exp_pos _)]
    --> ⊢ 1 ≤ (1 - t + t ^ 2 / 2) * Real.exp t
    nlinarith [mul_le_mul_of_nonneg_left (Real.quadratic_le_exp_of_nonneg h) (show 0≤ 1-t+t^2/2 by nlinarith [sq_nonneg (t-1)]),pow_nonneg h 4]
  have f:win a ‖x-RR a‖≤ _:=e _ (by positivity)
  --> f : win ↑a ‖x - RR ↑a‖ ≤ 1 - 2 * bb ↑a * ‖x - RR ↑a‖ ^ 2 + (2 * bb ↑a * ‖x - RR ↑a‖ ^ 2) ^ 2 / 2
  rw [chis] at f
  --> f : chi (↑a) x ^ 2 ≤ 1 - 2 * bb ↑a * ‖x - RR ↑a‖ ^ 2 + (2 * bb ↑a * ‖x - RR ↑a‖ ^ 2) ^ 2 / 2
  linear_combination mul_le_mul_of_nonneg_left f (sq_nonneg (psi a i x))
set_option maxHeartbeats 2000000 in
lemma lower (H:L.Facts):elo≤ (molecule 34 17 nuclei).groundEnergy:=by
  have t:=chit H
  --> t : ∀ (a : Fin 7), Trial (chi ↑a)
  have T:=psit H
  --> T : ∀ (a : Fin 7) (i : Fin 5), Trial (psi ↑a ↑i)
  have s (a:Fin 7):=(H.2.1 a a.2).1
  --> s : ∀ (a : Fin 7), 0 < ss ↑a
  obtain ⟨V,e⟩:∃ V:(Space→ℝ),V=fun x=>∑ a:Fin 7,ZZ a*va a x:=⟨_,rfl⟩
  have w:Weight V:=by rw [e];/-> ⊢ Weight fun x => ∑ a, ZZ ↑a * va (↑a) x -/ fun_prop
  rw [(regular_molecule _ _ _).le_groundEnergy_iff_states]
  --> ⊢ ∀ (ψ : (Fin 34 → Space) → ℝ), (molecule 34 17 nuclei).IsState ψ → elo ≤ (molecule 34 17 nuclei).energy ψ
  rintro ψ ⟨h1,h2,P,N⟩
  --> ψ : (Fin 34 → Space) → ℝ;  h1 : ContDiff ℝ (↑⊤) ψ;  h2 : HasCompactSupport ψ
  --> P : (molecule 34 17 nuclei).Allowed ψ;  N : ∫ (x : Fin 34 → Space), ψ x ^ 2 = 1
  have hψ:Test ψ:=⟨h1,h2⟩
  have p (q:Fin 7×Fin 5):0≤ ss q.1*dep q.1 q.2:=mul_nonneg (s _).le (le_max_left _ _)
  have F (σ):=filling_squares (up:=17) (e:=efer) (t:=univ) (f:=fun (q:Fin 7×Fin 5) x=>psi q.1 q.2 x*chi q.1 x) σ (by norm_num) P hψ w (by intros;fun_prop) (fun q _=>p q) (fun f hf=>by
    --> σ : ℕ;  f : Space → ℝ;  hf : Test f
    --> ⊢ efer * ∫ (y : Space), f y ^ 2 ≤ form₁ V f f + ∑ a, ss ↑a.1 * dep ↑a.1 ↑a.2 * (∫ (y : Space), psi (↑a.1) (↑a.2) y * chi (↑a.1) y * f y) ^ 2
    have A:=sum_nonneg (s:=univ) fun a _=>mul_nonneg (s a).le (atomic H a hf)
    --> A : 0 ≤ ∑ i, ss ↑i * ((((∫ (x : Space), chi (↑i) x ^ 2 * (gradSq f x / 2 + kk * f x ^ 2)) + zz ↑i * ∫ (x : Space), va (↑i) x * f x ^ 2) + de ↑i * ∫ (x : Space), f x ^ 2) + ∑ i_1 ∈ range 5, dep (↑i) i_1 * (∫ (x : Space), psi (↑i) i_1 x * (chi (↑i) x * f x)) ^ 2)
    have B:∫ x,∑ a:Fin 7,ss a*(chi a x^2*(gradSq f x/2+kk*f x^2))≤ ∫ x,gradSq f x/2+kk*f x^2:=by
      refine integral_mono (by fun_prop) (by fun_prop) fun x=>?_
      --> x : Space
      --> ⊢ ∑ a, ss ↑a * (chi (↑a) x ^ 2 * (gradSq f x / 2 + kk * f x ^ 2)) ≤ gradSq f x / 2 + kk * f x ^ 2
      simp only [←mul_assoc,←sum_mul]
      --> ⊢ (∑ i, ss ↑i * chi (↑i) x ^ 2) * (gradSq f x / 2 + kk * f x ^ 2) ≤ gradSq f x / 2 + kk * f x ^ 2
      have:=H.1.2
      --> this : 0 < kk
      exact mul_le_of_le_one_left (by unfold gradSq;positivity) (by simpa only [sum_range,chis] using cover H x)
    rw [form₁_self w hf.trial]
    --> ⊢ efer * ∫ (y : Space), f y ^ 2 ≤ ((∫ (x : Space), gradSq f x) / 2 + ∫ (x : Space), V x * f x ^ 2) + …
    simp (disch:=fun_prop) only [e,sum_mul,mul_assoc,integral_finsetSum,integral_const_mul,integral_add,integral_div,Fintype.sum_prod_type] at B ⊢
    --> B : ∑ x, ss ↑x * ∫ (a : Space), chi (↑x) a ^ 2 * (gradSq f a / 2 + kk * f a ^ 2) ≤ (∫ (a : Space), gradSq f a) / 2 + kk * ∫ (a : Space), f a ^ 2
    --> ⊢ efer * ∫ (y : Space), f y ^ 2 ≤ ((∫ (x : Space), gradSq f x) / 2 + ∑ x, ZZ ↑x * ∫ (a : Space), va (↑x) a * f a ^ 2) + ∑ x, ∑ x_1, ss ↑x * (dep ↑x ↑x_1 * (∫ (y : Space), psi (↑x) (↑x_1) y * (chi (↑x) y * f y)) ^ 2)
    have z (a:Fin 7) (x:ℝ):ss a*(zz a*x)=ZZ a*x:=by have:=s a;unfold zz;/-> this : 0 < ss ↑a  ⊢ ss ↑a * (ZZ ↑a / ss ↑a * x) = ZZ ↑a * x -/ field_simp
    simp only [mul_add (ss _),sum_add_distrib,z,sum_range,mul_sum] at A
    --> A : 0 ≤ ((∑ x, ss ↑x * ∫ (x_1 : Space), chi (↑x) x_1 ^ 2 * (gradSq f x_1 / 2 + kk * f x_1 ^ 2)) + ∑ x, ZZ ↑x * ∫ (x_1 : Space), va (↑x) x_1 * f x_1 ^ 2) + ∑ x, ss ↑x * (de ↑x * ∫ (x : Space), f x ^ 2) + ∑ x, ∑ i, ss ↑x * (dep ↑x ↑i * (∫ (x_1 : Space), psi (↑x) (↑i) x_1 * (chi (↑x) x_1 * f x_1)) ^ 2)
    simp only [efer,sub_mul,sum_range,sum_mul,mul_assoc]
    --> ⊢ (-kk * ∫ (y : Space), f y ^ 2) - ∑ x, ss ↑x * (de ↑x * ∫ (y : Space), f y ^ 2) ≤ …
    linarith only [A,B])
  --> F : ∀ (σ : ℕ), (↑(spinCount 34 17 σ) * efer - ∑ a, ss ↑a.1 * dep ↑a.1 ↑a.2 * ∫ (y : Space), (psi (↑a.1) (↑a.2) y * chi (↑a.1) y) ^ 2) * ∫ (x : Config 34), ψ x ^ 2 ≤ ∑ i with spin 17 i = σ, ((∫ (x : Config 34), gradSqOf i ψ x) / 2 + ∫ (x : Config 34), V (x i) * ψ x ^ 2)
  have A:=add_spins (F 0) (F 1)
  --> A : ((↑(spinCount 34 17 0) * efer - ∑ a, ss ↑a.1 * dep ↑a.1 ↑a.2 * ∫ (y : Space), (psi (↑a.1) (↑a.2) y * chi (↑a.1) y) ^ 2) * ∫ (x : Config 34), ψ x ^ 2) + (↑(spinCount 34 17 1) * efer - ∑ a, ss ↑a.1 * dep ↑a.1 ↑a.2 * ∫ (y : Space), (psi (↑a.1) (↑a.2) y * chi (↑a.1) y) ^ 2) * ∫ (x : Config 34), ψ x ^ 2 ≤ ∑ i, ((∫ (x : Config 34), gradSqOf i ψ x) / 2 + ∫ (x : Config 34), V (x i) * ψ x ^ 2)
  have B:∑ q:Fin 7×Fin 5,ss q.1*dep q.1 q.2*(∫ x,(psi q.1 q.2 x*chi q.1 x)^2)≤ ∑ a∈range 7,∑ i∈range 5,ss a*dep a i*nm a i:=by
    simp only [sum_range,Fintype.sum_prod_type]
    --> ⊢ ∑ x, ∑ x_1, ss ↑x * dep ↑x ↑x_1 * ∫ (x_2 : Space), (psi (↑x) (↑x_1) x_2 * chi (↑x) x_2) ^ 2 ≤ ∑ i, ∑ i_1, ss ↑i * dep ↑i ↑i_1 * nm ↑i ↑i_1
    refine sum_le_sum fun a _=>sum_le_sum fun i _=>mul_le_mul_of_nonneg_left (le_min ?_ (nmb H a i)) (p (a,i))
    --> a : Fin 7;  x✝¹ : a ∈ univ;  i : Fin 5;  x✝ : i ∈ univ
    --> ⊢ ∫ (x : Space), (psi (↑a) (↑i) x * chi (↑a) x) ^ 2 ≤ 1
    obtain ⟨-,b,-,z,-⟩:=H.2.1 a a.2
    --> b : 0 < bb ↑a;  z : 0 < zz ↑a
    have o:=hydrogenState_orthonormal z (qmem i i.2) (qmem i i.2)
    --> o : ∫ (x : Space), hydrogenState (zz ↑a) (qq ↑i) x * hydrogenState (zz ↑a) (qq ↑i) x = if qq ↑i = qq ↑i then 1 else 0
    rw [if_pos rfl,←integral_sub_right_eq_self _ (RR a)] at o
    --> o : ∫ (x : Space), hydrogenState (zz ↑a) (qq ↑i) (x - RR ↑a) * hydrogenState (zz ↑a) (qq ↑i) (x - RR ↑a) ∂volume = 1
    refine le_trans (integral_mono (g:=fun x=>psi a i x*psi a i x) (by fun_prop) (by fun_prop) fun x=>?_) o.le
    --> x : Space  ⊢ (psi (↑a) (↑i) x * chi (↑a) x) ^ 2 ≤ (fun x => psi (↑a) (↑i) x * psi (↑a) (↑i) x) x
    simp only [mul_pow,←sq,←chis]
    --> ⊢ psi (↑a) (↑i) x ^ 2 * win ↑a ‖x - RR ↑a‖ ≤ psi (↑a) (↑i) x ^ 2
    exact mul_le_of_le_one_right (sq_nonneg _) (Real.exp_le_one_iff.2 (neg_nonpos.2 (by positivity)))
  have W:=(regular_molecule 34 17 nuclei).weight
  --> W : Weight (molecule 34 17 nuclei).potential
  have C:∫ x,(enn-eref-34*(1/√(2*Real.pi*ww)))*ψ x^2+∑ i,V (x i)*ψ x^2≤ ∫ x,(molecule 34 17 nuclei).potential x*ψ x^2:=by
    refine integral_mono_ae (by fun_prop) (by fun_prop) ?_
    --> ⊢ (fun x => …) ≤ᵐ[volume] fun x => …
    filter_upwards [ae_distinct] with x hx
    --> x : Fin 34 → Space;  hx : ∀ (i j : Fin 34), i ≠ j → x i ≠ x j
    --> ⊢ (enn - eref - 34 * (1 / √(2 * Real.pi * ww))) * ψ x ^ 2 + ∑ i, V (x i) * ψ x ^ 2 ≤ (molecule 34 17 nuclei).potential x * ψ x ^ 2
    rw [←sum_mul,←add_mul];refine mul_le_mul_of_nonneg_right ?_ (sq_nonneg _)
    --> ⊢ enn - eref - 34 * (1 / √(2 * Real.pi * ww)) + ∑ i, V (x i) ≤ (molecule 34 17 nuclei).potential x
    have o:=(onsager_clouds x (w:=fun _=>ww) (fun _=>H.1.1) (range 7) ZZ RR (v:=vv) fun a h=>(H.2.1 a (mem_range.1 h)).2.2.1).trans (sum_le_sum fun i _=>sum_le_sum fun j h=>softCoulomb_le _ (norm_pos_iff.2 (sub_ne_zero.2 (hx i j (mem_Iio.1 h).ne'))))
    --> o : ∑ i, (∑ a ∈ range 7, ZZ a * softCoulomb (1 / √(ww + vv a)) ‖x i - RR a‖ - 1 / √(2 * Real.pi * ww)) - (∑ a ∈ range 7, ∑ b ∈ range 7, ZZ a * softCoulomb (1 / √(vv a + vv b)) ‖RR a - RR b‖ * ZZ b) / 2 ≤ ∑ i, ∑ i_1 < i, 1 / ‖x i - x i_1‖
    have r (m a b):softCoulomb m ‖RR a-RR b‖=sof m (rr a b):=by
      rw [show ‖RR a-RR b‖=rr a b by simp [rr,RR,EuclideanSpace.norm_eq,Fin.sum_univ_three,sum_range_succ],softCoulomb_eq_boys];/-> ⊢ 2 * m / √Real.pi * boys 0 (m ^ 2 * rr a b ^ 2) = sof m (rr a b) -/ rfl
    simp only [molecule,nrep]
    --> ⊢ enn - eref - 34 * (1 / √(2 * Real.pi * ww)) + ∑ i, V (x i) ≤ coulomb nuclei x + enn
    simp only [coulomb,nuc,sum_nucleiOf,←RR.eq_1,e,va,nu,eref,r,mul_sub,sum_sub_distrib,sum_range,mul_one_div,sum_const,card_univ,Fintype.card_fin,nsmul_eq_mul,Nat.cast_ofNat] at o ⊢
    --> o : ∑ x_1, ∑ i, ZZ ↑i * softCoulomb (1 / √(ww + vv ↑i)) ‖x x_1 - RR ↑i‖ - 34 / √(2 * Real.pi * ww) - (∑ i, ∑ i_1, ZZ ↑i * sof (1 / √(vv ↑i + vv ↑i_1)) (rr ↑i ↑i_1) * ZZ ↑i_1) / 2 ≤ ∑ i, ∑ i_1 < i, 1 / ‖x i - x i_1‖
    --> ⊢ enn - (∑ i, ∑ i_1, ZZ ↑i * sof (1 / √(vv ↑i + vv ↑i_1)) (rr ↑i ↑i_1) * ZZ ↑i_1) / 2 - 34 / √(2 * Real.pi * ww) + (∑ x_1, ∑ x_2, ZZ ↑x_2 * softCoulomb (1 / √(ww + vv ↑x_2)) ‖x x_1 - RR ↑x_2‖ - ∑ x_1, ∑ x_2, ZZ ↑x_2 / ‖x x_1 - RR ↑x_2‖) ≤ ∑ x_1, ∑ j < x_1, 1 / ‖x x_1 - x j‖ - ∑ x_1, ∑ i, ZZ ↑i / ‖x x_1 - RR ↑i‖ + enn
    linarith only [o]
  simp (disch:=fun_prop) only [integral_add,integral_const_mul,integral_finsetSum,N] at C
  --> C : … * 1 + ∑ i, ∫ (a : Fin 34 → Space), V (a i) * ψ a ^ 2 ≤ …
  rw [energy_eq W hψ.trial,elo]
  --> ⊢ enn - eref + 34 * (efer - 1 / √(2 * Real.pi * ww)) - 2 * ∑ a ∈ range 7, ∑ i ∈ range 5, ss a * dep a i * nm a i ≤ ∑ i, (∫ (x : Config 34), gradSqOf i ψ x) / (2 * (molecule 34 17 nuclei).mass i) + ∫ (x : Fin 34 → Space), (molecule 34 17 nuclei).potential x * ψ x ^ 2
  simp only [show ∀ i,(molecule 34 17 nuclei).mass i=1 from fun _=>rfl,mul_one]
  --> ⊢ … ≤ ∑ x, (∫ (x_1 : Config 34), gradSqOf x ψ x_1) / 2 + …
  simp only [N,sum_add_distrib,show spinCount 34 17 0=17 by simp [spinCount],show spinCount 34 17 1=17 by simp [spinCount],Nat.cast_ofNat] at A
  --> A : (17 * efer - …) * 1 + (17 * efer - …) * 1 ≤ ∑ x, (∫ (x_1 : Config 34), gradSqOf x ψ x_1) / 2 + ∑ x, ∫ (x_1 : Config 34), V (x_1 x) * ψ x_1 ^ 2
  linarith only [A,B,C]
end

-- Module Main
def Main.Facts : Prop :=
  (((-(384.61546 : ℝ)) < (Numerics.«elo»)) ∧ ((Numerics.«eup») < (-(292.66069 : ℝ)))) ∧
  True
theorem Facts.U (h : _root_.Facts) : U.Facts :=
  ⟨h.1, h.2.1, trivial⟩
theorem Facts.L (h : _root_.Facts) : L.Facts :=
  ⟨h.2.2.1, h.2.2.2.1, h.2.2.2.2.1, h.2.2.2.2.2.1, h.2.2.2.2.2.2.1, trivial⟩
theorem Facts.Main (h : _root_.Facts) : Main.Facts :=
  ⟨h.2.2.2.2.2.2.2.1, trivial⟩
section
theorem main : Facts → Claim (-384.61546) ∧ ¬Claim (-292.66069) := by
  intro h
  --> h : Facts
  have u:=upper h.U
  --> u : quantity ≤ Numerics.eup
  obtain ⟨a,b⟩:=h.Main.1
  --> a : -384.61546 < Numerics.elo;  b : Numerics.eup < -292.66069
  have n:ES.Nonempty:=by
    by_contra e
    --> e : ¬ES.Nonempty  ⊢ False
    change sInf ES ≤ _ at u
    --> u : sInf ES ≤ Numerics.eup
    rw [Set.not_nonempty_iff_eq_empty.1 e,Real.sInf_empty] at u
    --> u : 0 ≤ Numerics.eup
    linarith
  have l:_ ≤ quantity:=(lower h.L).trans (le_csInf n ground_le)
  --> l : Numerics.elo ≤ quantity
  unfold Claim
  --> ⊢ -384.61546 ≤ quantity ∧ ¬-292.66069 ≤ quantity
  constructor <;> linarith
end
```
